# BeH₃F in every geometry: bounds proved in Lean

## Problem

I want rigorous lower and upper bounds on the infimum of the ground-state energy of BeH₃F (16 electrons), in hartree, over all geometries. The nuclei may be arbitrarily close together or far apart. The Hamiltonian is the nonrelativistic Coulomb one, with point nuclei clamped at each geometry, and the energy includes their repulsion.

## Result

The exact value is between -1033.0 and 0.000001.

## The claim in Lean 4

```lean
import Mathlib

open MeasureTheory

abbrev Space := EuclideanSpace ℝ (Fin 3)

/-- `N` quantum particles: their masses, their potential energy, and a condition on their wave function. -/
structure Particles (N : ℕ) where
  mass : Fin N → ℝ
  potential : (Fin N → Space) → ℝ
  Allowed : ((Fin N → Space) → ℝ) → Prop

def Particles.IsState {N : ℕ} (S : Particles N) (ψ : (Fin N → Space) → ℝ) : Prop :=
  ContDiff ℝ (⊤ : ℕ∞) ψ ∧ HasCompactSupport ψ ∧ S.Allowed ψ ∧ ∫ x, ψ x ^ 2 = 1

noncomputable def kinetic {N : ℕ} (mass : Fin N → ℝ) (ψ : (Fin N → Space) → ℝ)
    (x : Fin N → Space) : ℝ :=
  ∑ i, ∑ k, fderiv ℝ ψ x (Pi.single i (EuclideanSpace.single k 1)) ^ 2 / (2 * mass i)

noncomputable def Particles.energy {N : ℕ} (S : Particles N) (ψ : (Fin N → Space) → ℝ) : ℝ :=
  ∫ x, (kinetic S.mass ψ x + S.potential x * ψ x ^ 2)

noncomputable def Particles.groundEnergy {N : ℕ} (S : Particles N) : ℝ :=
  sInf (S.energy '' {ψ | S.IsState ψ})

/-- The Pauli principle for electrons, of which the first `up` have spin up and the rest spin down. -/
def Pauli {N : ℕ} (up : ℕ) (ψ : (Fin N → Space) → ℝ) : Prop :=
  ∀ i j : Fin N, i ≠ j → (i.val < up ↔ j.val < up) → ∀ x, ψ (x ∘ Equiv.swap i j) = -ψ x

/-- The Coulomb energy of electrons at `x`, among nuclei given as (charge, position). -/
noncomputable def coulomb {N : ℕ} (nuclei : List (ℝ × Space)) (x : Fin N → Space) : ℝ :=
  ∑ i, ((∑ j ∈ Finset.Iio i, 1 / ‖x i - x j‖) - (nuclei.map fun n => n.1 / ‖x i - n.2‖).sum)

/-- The Coulomb repulsion of the nuclei, with each pair counted once. -/
noncomputable def nuclearRepulsion : List (ℝ × Space) → ℝ
  | [] => 0
  | n :: rest => (rest.map fun m => n.1 * m.1 / ‖n.2 - m.2‖).sum + nuclearRepulsion rest

/-- `N` electrons, `up` of them with spin up, among fixed nuclei. -/
noncomputable def molecule (N up : ℕ) (nuclei : List (ℝ × Space)) : Particles N where
  mass _ := 1
  potential x := coulomb nuclei x + nuclearRepulsion nuclei
  Allowed := Pauli up

/-- The same particles, with a further condition on their wave function. -/
def Particles.restrict {N : ℕ} (S : Particles N) (P : ((Fin N → Space) → ℝ) → Prop) : Particles N :=
  { S with Allowed := fun ψ => S.Allowed ψ ∧ P ψ }

/-- The same particles, with `V` added to their potential energy. -/
def Particles.perturb {N : ℕ} (S : Particles N) (V : (Fin N → Space) → ℝ) : Particles N :=
  { S with potential := fun x => S.potential x + V x }

/-- The energy levels, by the min-max principle. They are counted from 0, with multiplicity. -/
noncomputable def Particles.level {N : ℕ} (S : Particles N) (k : ℕ) : ℝ :=
  sInf {E | ∃ ψ : Fin (k + 1) → (Fin N → Space) → ℝ, ∀ c : Fin (k + 1) → ℝ, ∑ a, c a ^ 2 = 1 →
    S.IsState (∑ a, c a • ψ a) ∧ S.energy (∑ a, c a • ψ a) ≤ E}

noncomputable def mean {N : ℕ} (f ψ : (Fin N → Space) → ℝ) : ℝ :=
  ∫ x, f x * ψ x ^ 2

/-- The value of `A` in the ground state, or its least value if there are several: the lower limit of
`A ψ` as the energy of `ψ` tends to the lowest. -/
noncomputable def Particles.groundValue {N : ℕ} (S : Particles N) (A : ((Fin N → Space) → ℝ) → ℝ) : ℝ :=
  sSup {a | ∃ ε > 0, ∀ ψ, S.IsState ψ → S.energy ψ ≤ S.groundEnergy + ε → a ≤ A ψ}

/-- The ground-state energy with nuclei of the given charges at `R`. -/
noncomputable def surface (N up : ℕ) {M : ℕ} (charges : Fin M → ℝ) (R : Fin M → Space) : ℝ :=
  (molecule N up (List.ofFn fun a => (charges a, R a))).groundEnergy

noncomputable def energyAt : (Fin 5 → Space) → ℝ :=
  surface 16 8 ![9, 4, 1, 1, 1]

noncomputable def quantity : ℝ :=
  sInf (energyAt '' {R | Function.Injective R})

def Claim (bound : ℝ) : Prop :=
  bound ≤ quantity
```

No numerical facts are assumed, so `Facts` below is just `True`.

## Proof

Comments that start with `-->` or `/->` are Lean's own output: what is new in the first goal and its hypotheses before the next tactic, apart from very long entries. In them, … is a subterm that hasn't changed since that goal or hypothesis was last shown.

```lean
noncomputable section
open Filter Topology
def Par (R p s b c:ℝ) : Prop := s≤0 ∧ 0≤b ∧ 0≤c ∧ p*(1-s)=8 ∧ 0≤(p-b-c*R)*R+s ∧ (32*p^2-1033)*R≤63 ∧
 ∀ v, -R≤v → v≤R → 0≤p^2*R^2+2*(p-8)*R+s-s^2-(R^2-v^2)*(c+(b-c*v)^2)-2*v*(b-c*v)+2*v-p^2*v^2
def Ok (R:ℝ) := ∃ p s b c, Par R p s b c
def Bern (a b c d e h:ℝ) := 0≤a ∧ 0≤4*a+b*h ∧ 0≤6*a+3*b*h+c*h^2 ∧ 0≤4*a+3*b*h+2*c*h^2+d*h^3 ∧ 0≤a+b*h+c*h^2+d*h^3+e*h^4
lemma bern {a b c d e h:ℝ} (H:Bern a b c d e h) (t v:ℝ) (h0:0≤t) (h1:t≤1) (E:v=t*h) : 0≤a+b*v+c*v^2+d*v^3+e*v^4 := by
  obtain ⟨A,B,C,D,F⟩ := H
  --> A : 0 ≤ a;  B : 0 ≤ 4 * a + b * h;  C : 0 ≤ 6 * a + 3 * b * h + c * h ^ 2
  --> D : 0 ≤ 4 * a + 3 * b * h + 2 * c * h ^ 2 + d * h ^ 3
  --> F : 0 ≤ a + b * h + c * h ^ 2 + d * h ^ 3 + e * h ^ 4
  have : 0≤1-t := by linarith
  have : 0≤a*(1-t)^4+(4*a+b*h)*t*(1-t)^3+(6*a+3*b*h+c*h^2)*t^2*(1-t)^2+(4*a+3*b*h+2*c*h^2+d*h^3)*t^3*(1-t)+(a+b*h+c*h^2+d*h^3+e*h^4)*t^4 := by positivity
  subst E; /-> ⊢ 0 ≤ a + b * (t * h) + c * (t * h) ^ 2 + d * (t * h) ^ 3 + e * (t * h) ^ 4 -/ linarith
lemma cell (l h p s b c:ℝ) (H: let Q := Bern (p^2*l^2+2*(p-8)*h+s-s^2-h^2*(c+b^2)) (2*h^2*b*c-2*b+2) (3*c+b^2-h^2*c^2-p^2) (-2*b*c) (c^2)
    Q h ∧ Q (-h) ∧ 0<l ∧ s≤0 ∧ 0≤b ∧ 0≤c ∧ p*(1-s)=8 ∧ 0≤(p-b-c*h)*l+s ∧ (32*p^2-1033)*h≤63 ∧ p≤8) (R:ℝ) (L:l≤R) (U:R≤h) : Ok R := by
  obtain ⟨q,r,l0,s0,b0,c0,e,f,g,p8⟩ := H
  --> q : Bern (p ^ 2 * l ^ 2 + 2 * (p - 8) * h + s - s ^ 2 - h ^ 2 * (c + b ^ 2)) (2 * h ^ 2 * b * c - 2 * b + 2) (3 * c + b ^ 2 - h ^ 2 * c ^ 2 - p ^ 2) (-2 * b * c) (c ^ 2) h
  --> r : Bern (p ^ 2 * l ^ 2 + 2 * (p - 8) * h + s - s ^ 2 - h ^ 2 * (c + b ^ 2)) (2 * h ^ 2 * b * c - 2 * b + 2) (3 * c + b ^ 2 - h ^ 2 * c ^ 2 - p ^ 2) (-2 * b * c) (c ^ 2) (-h)
  --> l0 : 0 < l;  s0 : s ≤ 0;  b0 : 0 ≤ b;  c0 : 0 ≤ c;  e : p * (1 - s) = 8
  --> f : 0 ≤ (p - b - c * h) * l + s;  g : (32 * p ^ 2 - 1033) * h ≤ 63;  p8 : p ≤ 8
  have R0 := l0.trans_le L
  --> R0 : 0 < R
  have h0 := R0.trans_le U
  --> h0 : 0 < h
  have u := sub_nonneg.2 U
  --> u : 0 ≤ h - R
  refine ⟨p,s,b,c,s0,b0,c0,e,?_,?_,fun v x y=>?_⟩
  --> ⊢ 0 ≤ (p - b - c * R) * R + s
  · have : 0≤p-b-c*h := nonneg_of_mul_nonneg_left (by linarith) l0
    linarith [mul_le_mul_of_nonneg_left L this,show 0≤c*(h-R)*R by positivity]
  --> ⊢ (32 * p ^ 2 - 1033) * R ≤ 63
  · rcases le_total 0 (32*p^2-1033) with z|z
    --> z : 0 ≤ 32 * p ^ 2 - 1033
    · linarith [mul_nonneg z u]
    --> z : 32 * p ^ 2 - 1033 ≤ 0
    · linarith [mul_le_mul_of_nonneg_right z R0.le]
  --> v : ℝ;  x : -R ≤ v;  y : v ≤ R
  --> ⊢ 0 ≤ p ^ 2 * R ^ 2 + 2 * (p - 8) * R + s - s ^ 2 - (R ^ 2 - v ^ 2) * (c + (b - c * v) ^ 2) - 2 * v * (b - c * v) + 2 * v - p ^ 2 * v ^ 2
  have k := (le_total 0 v).elim (fun z=>bern q (v/h) v (by positivity) ((div_le_one h0).2 (by linarith)) (by field_simp)) (fun z=>bern r (-v/h) v (div_nonneg (by linarith) h0.le) ((div_le_one h0).2 (by linarith)) (by field_simp))
  --> k : 0 ≤ p ^ 2 * l ^ 2 + 2 * (p - 8) * h + s - s ^ 2 - h ^ 2 * (c + b ^ 2) + (2 * h ^ 2 * b * c - 2 * b + 2) * v + (3 * c + b ^ 2 - h ^ 2 * c ^ 2 - p ^ 2) * v ^ 2 + -2 * b * c * v ^ 3 + c ^ 2 * v ^ 4
  have : p^2*l^2≤p^2*R^2 := by gcongr
  have : R^2*(c+(b-c*v)^2)≤h^2*(c+(b-c*v)^2) := by gcongr
  linarith [mul_le_mul_of_nonneg_left p8 u]
lemma step (l h:ℝ) (a:∀R,l≤R→R≤h→Ok R) (b:∀R,h≤R→Ok R) : ∀R,l≤R→Ok R := fun R x=>(le_total R h).elim (a R x) (b R)
lemma big (R:ℝ) (h:0.7≤R) : Ok R := by
  have r : 0<R := by linarith
  obtain ⟨c,c0,e⟩ : ∃c:ℝ,0≤c ∧ c*R=3 := ⟨3/R,by positivity,by field_simp⟩
  refine ⟨5.6,-3/7,1,c,by norm_num,by norm_num,c0,by norm_num,by rw [e];linarith,by linarith,fun v x y=>?_⟩
  --> v : ℝ;  x : -R ≤ v;  y : v ≤ R
  --> ⊢ 0 ≤ 5.6 ^ 2 * R ^ 2 + 2 * (5.6 - 8) * R + -3 / 7 - (-3 / 7) ^ 2 - (R ^ 2 - v ^ 2) * (c + (1 - c * v) ^ 2) - 2 * v * (1 - c * v) + 2 * v - 5.6 ^ 2 * v ^ 2
  have : c≤5 := by nlinarith
  have a : c*v≤3 := by nlinarith
  have b : -3≤c*v := by nlinarith
  have k : 0≤5.6^2-3*c-(1-c*v)^2 := by nlinarith [mul_nonneg (sub_nonneg.2 a) (sub_nonneg.2 b)]
  have m : 0≤R^2-v^2 := by nlinarith
  have : c*R*R=3*R := by rw [e]
  linarith [mul_nonneg k m]
set_option maxHeartbeats 4000000
set_option maxRecDepth 9000
lemma mid : ∀R:ℝ,0.06≤R→Ok R := by
  refine step 0.06 0.07024 (cell _ _ 7.7659 (-2341/77659) 1.08 20.4 (by norm_num [Bern])) ?_
  refine step 0.07024 0.08048 (cell _ _ 7.5328 (-73/1177) 1.1 19.2 (by norm_num [Bern])) ?_
  refine step 0.08048 0.0856 (cell _ _ 7.435 (-113/1487) 1.12 18.8 (by norm_num [Bern])) ?_
  refine step 0.0856 0.09072 (cell _ _ 7.3472 (-51/574) 1.1 18.0 (by norm_num [Bern])) ?_
  refine step 0.09072 0.09584 (cell _ _ 7.2679 (-7321/72679) 1.14 18.0 (by norm_num [Bern])) ?_
  refine step 0.09584 0.0984 (cell _ _ 7.2311 (-7689/72311) 1.12 17.5 (by norm_num [Bern])) ?_
  … (426 more lines like those above)
  refine step 0.6852 0.70568 (cell _ _ 5.922 (-1039/2961) 0.96 5.0 (by norm_num [Bern])) ?_
  exact fun R h=>big R (by linarith)
lemma ok (R:ℝ) (h:0<R) : Ok R := by
  refine (le_total 0.06 R).elim (mid R) fun z=>⟨8,0,1,0,le_rfl,by norm_num,le_rfl,by norm_num,by linarith,by linarith,fun v x y=>by nlinarith⟩
lemma alg {R p s b c r t e:ℝ} (H:Par R p s b c) (R0:0<R) (r0:0<r) (t0:0<t) (e0:0<e) (h1:R≤r+t) (h2:r≤t+R) (h3:t≤r+R) :
    let a:=p+s/(r+t+R); let B:=b-c*(r-t); let d:= -s/(r+t+R)^2
    18/r+14/t-4*p^2 ≤ 3*((a+B)/r+(a-B)/t)+(d-c-(a+B)/r-(a+B)^2)/r^2*(r^2-e)+(d-c-(a-B)/t-(a-B)^2)/t^2*(t^2-e)+(d+c-(a+B)*(a-B))/(r*t)*(r^2+t^2-2*e-R^2) := by
  intro a B d
  --> a B d : ℝ
  --> ⊢ 18 / r + 14 / t - 4 * p ^ 2 ≤ 3 * ((a + B) / r + (a - B) / t) + (d - c - (a + B) / r - (a + B) ^ 2) / r ^ 2 * (r ^ 2 - e) + (d - c - (a - B) / t - (a - B) ^ 2) / t ^ 2 * (t ^ 2 - e) + (d + c - (a + B) * (a - B)) / (r * t) * (r ^ 2 + t ^ 2 - 2 * e - R ^ 2)
  obtain ⟨s0,b0,c0,E,f,-,g⟩ := H
  --> s0 : s ≤ 0;  b0 : 0 ≤ b;  c0 : 0 ≤ c;  E : p * (1 - s) = 8;  f : 0 ≤ (p - b - c * R) * R + s
  --> g : ∀ (v : ℝ), -R ≤ v → v ≤ R → 0 ≤ p ^ 2 * R ^ 2 + 2 * (p - 8) * R + s - s ^ 2 - (R ^ 2 - v ^ 2) * (c + (b - c * v) ^ 2) - 2 * v * (b - c * v) + 2 * v - p ^ 2 * v ^ 2
  have G := div_nonneg (g (r-t) (by linarith) (by linarith)) (mul_pos r0 t0).le
  --> G : 0 ≤ (p ^ 2 * R ^ 2 + 2 * (p - 8) * R + s - s ^ 2 - (R ^ 2 - (r - t) ^ 2) * (c + (b - c * (r - t)) ^ 2) - 2 * (r - t) * (b - c * (r - t)) + 2 * (r - t) - p ^ 2 * (r - t) ^ 2) / (r * t)
  have d0 : 0≤d := div_nonneg (by linarith) (by positivity)
  have ds : s= -d*(r+t+R)^2 := by simp only [d];/-> ⊢ s = -(-s / (r + t + R) ^ 2) * (r + t + R) ^ 2 -/ field_simp
  have ad : a=p-d*(r+t+R) := by simp only [a,d];field_simp;/-> ⊢ p * (r + t + R) + s = p * (r + t + R) - -s -/ ring
  have u := sub_nonneg.2 h1
  --> u : 0 ≤ r + t - R
  have k : 2*d*(r+t+R)≤p-b-c*R := by
    apply le_of_mul_le_mul_right _ R0
    --> ⊢ 2 * d * (r + t + R) * R ≤ (p - b - c * R) * R
    linarith [show 0≤d*(r+t+R)*(r+t-R) by positivity]
  have k1 : 0≤a+B-2*d*r := by linarith [mul_le_mul_of_nonneg_left h2 d0,mul_le_mul_of_nonneg_left h2 c0]
  have k2 : 0≤a-B-2*d*t := by linarith [mul_le_mul_of_nonneg_left h3 d0,mul_le_mul_of_nonneg_left h3 c0]
  have P : 0≤e*((a+B-2*d*r)/r^3+(a-B-2*d*t)/t^3+(d+c)*(1/r-1/t)^2+((a+B)/r+(a-B)/t)^2)+s^2*2*R/(r+t+R)/(r*t) := by
    clear_value a B d; positivity
  have Z : 0≤2*(p*(1-s)-8)*(r+t-R)/(r*t) := by simp [E]
  rw [←sub_nonneg]
  --> ⊢ 0 ≤ … - (18 / r + 14 / t - 4 * p ^ 2)
  refine (add_nonneg (add_nonneg G P) Z).trans_eq ?_
  --> ⊢ (p ^ 2 * R ^ 2 + 2 * (p - 8) * R + s - s ^ 2 - (R ^ 2 - (r - t) ^ 2) * (c + (b - c * (r - t)) ^ 2) - 2 * (r - t) * (b - c * (r - t)) + 2 * (r - t) - p ^ 2 * (r - t) ^ 2) / (r * t) + (e * ((a + B - 2 * d * r) / r ^ 3 + (a - B - 2 * d * t) / t ^ 3 + (d + c) * (1 / r - 1 / t) ^ 2 + ((a + B) / r + (a - B) / t) ^ 2) + s ^ 2 * 2 * R / (r + t + R) / (r * t)) + 2 * (p * (1 - s) - 8) * (r + t - R) / (r * t) = …
  simp only [a,B,d];field_simp;ring
def rr (e:ℝ) (A x:Space) := √(‖x-A‖^2+e)
lemma rp {e:ℝ} (h:0<e) (A x) : 0<rr e A x := by unfold rr;positivity
lemma rs {e:ℝ} (h:0<e) (A x) : rr e A x^2=‖x-A‖^2+e := Real.sq_sqrt (by positivity)
lemma rl {e:ℝ} (h:0<e) (A x) : ‖x-A‖≤rr e A x := Real.le_sqrt_of_sq_le (by linarith)
lemma rc {e:ℝ} (h:0<e) (A) : ContDiff ℝ 1 (rr e A) :=
  (((contDiff_id.sub contDiff_const).norm_sq ℝ).add contDiff_const).sqrt fun x=>by positivity
lemma rt {e:ℝ} (h:0<e) (A B x) : rr e A x≤rr e B x+‖B-A‖ := by
  have := rp h B x
  --> this : 0 < rr e B x
  refine Real.sqrt_le_iff.2 ⟨by positivity,?_⟩
  --> ⊢ ‖x - A‖ ^ 2 + e ≤ (rr e B x + ‖B - A‖) ^ 2
  linarith [rs h B x,mul_le_mul_of_nonneg_left (rl h B x) (norm_nonneg (B-A)),pow_le_pow_left₀ (norm_nonneg _) (norm_sub_le_norm_sub_add_norm_sub x B A) 2]
abbrev ee (k:Fin 3) : Space := EuclideanSpace.single k 1
lemma rd {e:ℝ} (h:0<e) (A x k) : HasDerivAt (fun t:ℝ=>rr e A (x+t•ee k)) ((x k-A k)/rr e A x) 0 := by
  have := (((((hasDerivAt_id' (0:ℝ)).smul_const (ee k)).const_add x).sub_const A).norm_sq.add_const e).sqrt (by positivity)
  --> this : HasDerivAt (fun y => √(‖x + y • ee k - A‖ ^ 2 + e)) (2 * inner ℝ (x + 0 • ee k - A) (1 • ee k) / (2 * √(‖x + 0 • ee k - A‖ ^ 2 + e))) 0
  refine this.congr_deriv ?_
  --> ⊢ 2 * inner ℝ (x + 0 • ee k - A) (1 • ee k) / (2 * √(‖x + 0 • ee k - A‖ ^ 2 + e)) = (x.ofLp k - A.ofLp k) / rr e A x
  simp [rr,ee,EuclideanSpace.inner_single_right,mul_div_mul_left]
lemma fld {e:ℝ} (h:0<e) (A B:Space) (n:A≠B) : ∃ f:Fin 3→Space→ℝ, (∀k,ContDiff ℝ 1 (f k)) ∧ ∀x,∃d:Fin 3→ℝ,(∀k,HasDerivAt (fun t:ℝ=>f k (x+t•ee k)) (d k) 0) ∧ 18/rr e A x+14/rr e B x-(1033+63/‖A-B‖)/8≤∑k,(d k-f k x^2) := by
  have R0 : 0<‖A-B‖ := norm_pos_iff.2 (sub_ne_zero.2 n)
  obtain ⟨p,s,b,c,H⟩ := ok _ R0
  --> p s b c : ℝ;  H : Par ‖A - B‖ p s b c
  have N x : rr e A x+rr e B x+‖A-B‖≠0 := by linarith [rp h A x,rp h B x]
  let a x:=p+s/(rr e A x+rr e B x+‖A-B‖)
  let w x:=b-c*(rr e A x-rr e B x)
  refine ⟨fun k x=>(a x+w x)*((x k-A k)/rr e A x)+(a x-w x)*((x k-B k)/rr e B x),fun k=>?_,fun x=>?_⟩
  --> k : Fin 3
  --> ⊢ ContDiff ℝ 1 ((fun k x => (a x + w x) * ((x.ofLp k - A.ofLp k) / rr e A x) + (a x - w x) * ((x.ofLp k - B.ofLp k) / rr e B x)) k)
  · have := rc h A
    --> this : ContDiff ℝ 1 (rr e A)
    have := rc h B
    --> this : ContDiff ℝ 1 (rr e B)
    simp only [a,w]
    --> ⊢ ContDiff ℝ 1 fun x => (p + s / (rr e A x + rr e B x + ‖A - B‖) + (b - c * (rr e A x - rr e B x))) * ((x.ofLp k - A.ofLp k) / rr e A x) + (p + s / (rr e A x + rr e B x + ‖A - B‖) - (b - c * (rr e A x - rr e B x))) * ((x.ofLp k - B.ofLp k) / rr e B x)
    fun_prop (disch := first | exact N | exact fun x=>(rp h _ x).ne')
  --> x : Space
  --> ⊢ ∃ d, (∀ (k : Fin 3), HasDerivAt (fun t => (fun k x => (a x + w x) * ((x.ofLp k - A.ofLp k) / rr e A x) + (a x - w x) * ((x.ofLp k - B.ofLp k) / rr e B x)) k (x + t • ee k)) (d k) 0) ∧ … ≤ ∑ k, (d k - (fun k x => (a x + w x) * ((x.ofLp k - A.ofLp k) / rr e A x) + (a x - w x) * ((x.ofLp k - B.ofLp k) / rr e B x)) k x ^ 2)
  have da k := ((hasDerivAt_const (0:ℝ) s).fun_div (((rd h A x k).fun_add (rd h B x k)).add_const ‖A-B‖) (N _)).const_add p
  --> da : ∀ (k : Fin 3), HasDerivAt (fun x_1 => p + s / (rr e A (x + x_1 • ee k) + rr e B (x + x_1 • ee k) + ‖A - B‖)) ((0 * (rr e A (x + 0 • ee k) + rr e B (x + 0 • ee k) + ‖A - B‖) - s * ((x.ofLp k - A.ofLp k) / rr e A x + (x.ofLp k - B.ofLp k) / rr e B x)) / (rr e A (x + 0 • ee k) + rr e B (x + 0 • ee k) + ‖A - B‖) ^ 2) 0
  have dw k := (((rd h A x k).fun_sub (rd h B x k)).const_mul c).const_sub b
  --> dw : ∀ (k : Fin 3), HasDerivAt (fun x_1 => b - c * (rr e A (x + x_1 • ee k) - rr e B (x + x_1 • ee k))) (-(c * ((x.ofLp k - A.ofLp k) / rr e A x - (x.ofLp k - B.ofLp k) / rr e B x))) 0
  have dl (C:Space) k : HasDerivAt (fun t:ℝ=>(x+t•ee k) k-C k) 1 0 := by
    simpa [ee] using ((hasDerivAt_id' (0:ℝ)).const_add (x k)).sub_const (C k)
  have dn C k := (dl C k).fun_div (rd h C x k) (rp h _ _).ne'
  --> dn : ∀ (C : Space) (k : Fin 3), HasDerivAt (fun y => ((x + y • ee k).ofLp k - C.ofLp k) / rr e C (x + y • ee k)) ((1 * rr e C (x + 0 • ee k) - ((x + 0 • ee k).ofLp k - C.ofLp k) * ((x.ofLp k - C.ofLp k) / rr e C x)) / rr e C (x + 0 • ee k) ^ 2) 0
  refine ⟨_,fun k=>(((da k).fun_add (dw k)).fun_mul (dn A k)).fun_add (((da k).fun_sub (dw k)).fun_mul (dn B k)),?_⟩
  have K := alg H R0 (rp h A x) (rp h B x) h (by linarith [rl h A x,rl h B x,norm_sub_rev A x,norm_sub_le_norm_sub_add_norm_sub A x B]) (by rw [norm_sub_rev];exact rt h A B x) (rt h B A x)
  have := (le_div_iff₀ R0).2 H.2.2.2.2.2.1
  --> this : 32 * p ^ 2 - 1033 ≤ 63 / ‖A - B‖  ⊢ (long)
  refine le_trans (by linarith) (le_trans K (le_of_eq ?_))
  have q C : rr e C x^2-e=∑k,(x k-C k)^2 := by simp [rs h,EuclideanSpace.norm_sq_eq]
  have z : rr e A x^2+rr e B x^2-2*e-‖A-B‖^2=2*∑k,(x k-A k)*(x k-B k) := by
    simp [rs h,EuclideanSpace.norm_sq_eq,Fin.sum_univ_three];ring
  rw [q,q,z]
  have cc (r:ℝ) : r/r^2=1/r := by rw [sq,div_self_mul_self',one_div]
  have dd (r z:ℝ) : (1*r-z)/r^2=1/r-z/r^2 := by rw [one_mul,sub_div,cc]
  simp only [zero_smul,add_zero,a,w,dd,Fin.sum_univ_three]
  generalize rr e A x+rr e B x+‖A-B‖=U
  --> U : ℝ  ⊢ (long)
  generalize p+s/U=V
  --> V : ℝ  ⊢ (long)
  generalize b-c*(rr e A x-rr e B x)=W
  --> W : ℝ  ⊢ (long)
  ring
abbrev X := Fin 16→Space
instance hv : (volume:Measure X).IsAddHaarMeasure := Measure.pi.isAddHaarMeasure _
section
variable {ψ:X→ℝ} (C:ContDiff ℝ 1 ψ) (S:HasCompactSupport ψ)
include C S
lemma i1 {f:X→ℝ} (h:Continuous f) : Integrable fun x=>f x*ψ x^2 :=
  (h.mul (C.continuous.pow 2)).integrable_of_hasCompactSupport (S.mono (by intro x;/-> x : X  ⊢ x ∈ Function.support (f * ψ ^ 2) → x ∈ Function.support ψ -/ simp))
lemma i2 (v:X) : Integrable fun x=>fderiv ℝ ψ x v^2 :=
  (((C.continuous_fderiv one_ne_zero).clm_apply continuous_const).pow 2).integrable_of_hasCompactSupport ((S.fderiv_apply ℝ v).mono (by intro x;simp))
lemma ibp {f:X→ℝ} (h:ContDiff ℝ 1 f) (v:X) : Integrable (fun x=>(fderiv ℝ f x v-f x^2)*ψ x^2) ∧ ∫x,(fderiv ℝ f x v-f x^2)*ψ x^2≤∫x,fderiv ℝ ψ x v^2 := by
  have c {g:X→ℝ} (h:ContDiff ℝ 1 g) : Continuous fun x=>fderiv ℝ g x v := (h.continuous_fderiv one_ne_zero).clm_apply continuous_const
  have d x : fderiv ℝ (fun x=>ψ x^2) x v=2*ψ x*fderiv ℝ ψ x v := by
    rw [((C.differentiable one_ne_zero x).hasFDerivAt.pow 2).fderiv];/-> ⊢ ((2 • ψ x ^ (2 - 1)) • fderiv ℝ ψ x) v = 2 * ψ x * (fderiv ℝ ψ x) v -/ simp
  have a := i1 C S (c h)
  --> a : Integrable (fun x => (fderiv ℝ f x) v * ψ x ^ 2) volume
  have b : Integrable fun x=>f x*fderiv ℝ (fun x=>ψ x^2) x v := (h.continuous.mul (c (C.pow 2))).integrable_of_hasCompactSupport (S.mono (by intro x;/-> x : X  ⊢ x ∈ Function.support (f * fun x => (fderiv ℝ (fun x => ψ x ^ 2) x) v) → x ∈ Function.support ψ -/ simp +contextual [d]))
  have e := integral_mul_fderiv_eq_neg_fderiv_mul_of_integrable a b (i1 C S h.continuous) (fun x _=>h.differentiable one_ne_zero x) (fun x _=>(C.pow 2).differentiable one_ne_zero x)
  --> e : ∫ (x : X), f x * (fderiv ℝ (fun x => ψ x ^ 2) x) v = -∫ (x : X), (fderiv ℝ f x) v * ψ x ^ 2
  have j : Integrable (fun x=>(fderiv ℝ f x v-f x^2)*ψ x^2) := i1 C S ((c h).sub (h.continuous.pow 2))
  have m := integral_mono j ((a.add b).add (i2 C S v)) (fun x=>by simp only [Pi.add_apply,d];/-> x : X  ⊢ … ≤ (fderiv ℝ f x) v * ψ x ^ 2 + f x * (2 * ψ x * (fderiv ℝ ψ x) v) + (fderiv ℝ ψ x) v ^ 2 -/ linarith [sq_nonneg (f x*ψ x+fderiv ℝ ψ x v)])
  --> m : ∫ (x : X), ((fderiv ℝ f x) v - f x ^ 2) * ψ x ^ 2 ≤ ∫ (x : X), (((fun x => (fderiv ℝ f x) v * ψ x ^ 2) + fun x => f x * (fderiv ℝ (fun x => ψ x ^ 2) x) v) + fun x => (fderiv ℝ ψ x) v ^ 2) x
  rw [integral_add' (a.add b) (i2 C S v),integral_add' a b] at m
  --> m : … ≤ ((∫ (a : X), (fderiv ℝ f a) v * ψ a ^ 2) + ∫ (a : X), f a * (fderiv ℝ (fun x => ψ x ^ 2) a) v) + ∫ (a : X), (fderiv ℝ ψ a) v ^ 2
  exact ⟨j,by linarith⟩
lemma reg (N:∫x,ψ x^2=1) (i:Fin 16) {A B:Space} (n:A≠B) {e:ℝ} (h:0<e) : Integrable (fun x=>(18/rr e A (x i)+14/rr e B (x i))*ψ x^2) ∧ ∫x,(18/rr e A (x i)+14/rr e B (x i))*ψ x^2≤(∑k,∫x,fderiv ℝ ψ x (Pi.single i (ee k))^2)+(1033+63/‖A-B‖)/8 := by
  obtain ⟨f,c,H⟩ := fld h A B n
  --> f : Fin 3 → Space → ℝ;  c : ∀ (k : Fin 3), ContDiff ℝ 1 (f k)
  --> H : ∀ (x : Space), ∃ d, (∀ (k : Fin 3), HasDerivAt (fun t => f k (x + t • ee k)) (d k) 0) ∧ 18 / rr e A x + 14 / rr e B x - (1033 + 63 / ‖A - B‖) / 8 ≤ ∑ k, (d k - f k x ^ 2)
  have c' k : ContDiff ℝ 1 fun x:X=>f k (x i) := (c k).comp (by fun_prop)
  have I k := ibp C S (c' k) (Pi.single i (ee k))
  --> I : ∀ (k : Fin 3), Integrable (fun x => ((fderiv ℝ (fun x => f k (x i)) x) (Pi.single i (ee k)) - f k (x i) ^ 2) * ψ x ^ 2) volume ∧ ∫ (x : X), ((fderiv ℝ (fun x => f k (x i)) x) (Pi.single i (ee k)) - f k (x i) ^ 2) * ψ x ^ 2 ≤ ∫ (x : X), (fderiv ℝ ψ x) (Pi.single i (ee k)) ^ 2
  have u (z:ℝ) A : Continuous fun x:X=>z/rr e A (x i) := continuous_const.div ((rc h A).continuous.comp (continuous_apply i)) fun x=>(rp h _ _).ne'
  have j : Integrable (fun x=>(18/rr e A (x i)+14/rr e B (x i))*ψ x^2) := i1 C S ((u _ _).add (u _ _))
  have a := integrable_finset_sum Finset.univ fun k _=>(I k).1
  --> a : Integrable (fun a => ∑ i_1, ((fderiv ℝ (fun x => f i_1 (x i)) a) (Pi.single i (ee i_1)) - f i_1 (a i) ^ 2) * ψ a ^ 2) volume
  have b := i1 C S (continuous_const (y:=(1033+63/‖A-B‖)/8))
  --> b : Integrable (fun x => (1033 + 63 / ‖A - B‖) / 8 * ψ x ^ 2) volume
  refine ⟨j,(integral_mono j (a.add b) fun x=>?_).trans ?_⟩
  --> x : X
  --> ⊢ … ≤ ((fun a => ∑ i_1, ((fderiv ℝ (fun x => f i_1 (x i)) a) (Pi.single i (ee i_1)) - f i_1 (a i) ^ 2) * ψ a ^ 2) + fun x => (1033 + 63 / ‖A - B‖) / 8 * ψ x ^ 2) x
  · obtain ⟨d,D,L⟩ := H (x i)
    --> d : Fin 3 → ℝ;  D : ∀ (k : Fin 3), HasDerivAt (fun t => f k (x i + t • ee k)) (d k) 0
    --> L : 18 / rr e A (x i) + 14 / rr e B (x i) - (1033 + 63 / ‖A - B‖) / 8 ≤ ∑ k, (d k - f k (x i) ^ 2)
    have E k : fderiv ℝ (fun x:X=>f k (x i)) x (Pi.single i (ee k))=d k := by
      apply (((c' k).differentiable one_ne_zero x).hasFDerivAt.hasLineDerivAt _).unique
      --> ⊢ HasLineDerivAt ℝ (fun x => f k (x i)) (d k) x (Pi.single i (ee k))
      simpa [HasLineDerivAt] using D k
    simp only [Pi.add_apply,E,←Finset.sum_mul]
    --> ⊢ … ≤ (∑ x_1, (d x_1 - f x_1 (x i) ^ 2)) * ψ x ^ 2 + (1033 + 63 / ‖A - B‖) / 8 * ψ x ^ 2
    linarith [mul_le_mul_of_nonneg_right L (sq_nonneg (ψ x))]
  --> ⊢ ∫ (x : X), ((fun a => ∑ i_1, ((fderiv ℝ (fun x => f i_1 (x i)) a) (Pi.single i (ee i_1)) - f i_1 (a i) ^ 2) * ψ a ^ 2) + fun x => (1033 + 63 / ‖A - B‖) / 8 * ψ x ^ 2) x ≤ …
  rw [integral_add' a b,integral_const_mul,N,mul_one,integral_finset_sum _ fun k _=>(I k).1]
  --> ⊢ (∑ i_1, ∫ (a : X), …) + (1033 + 63 / ‖A - B‖) / 8 ≤ …
  exact add_le_add (Finset.sum_le_sum fun k _=>(I k).2) le_rfl
omit C S in
lemma fat {f:ℕ→X→ℝ} {g:X→ℝ} {M:ℝ} (H:∀n,Integrable (f n) ∧ ∫x,f n x≤M) (p:∀n x,0≤f n x) (q:∀x,0≤g x) (t:∀ᵐ x,Tendsto (f · x) atTop (𝓝 (g x))) : Integrable g ∧ ∫x,g x≤M := by
  have m := aestronglyMeasurable_of_tendsto_ae _ (fun n=>(H n).1.1) t
  --> m : AEStronglyMeasurable g volume
  have L : ∫⁻x,ENNReal.ofReal (g x)≤ENNReal.ofReal M := by
    rw [←lintegral_congr_ae (t.mono fun x h=>(ENNReal.tendsto_ofReal h).liminf_eq)]
    --> ⊢ ∫⁻ (a : X), liminf (fun a_1 => ENNReal.ofReal (f a_1 a)) atTop ≤ ENNReal.ofReal M
    refine (lintegral_liminf_le' fun n=>(H n).1.aemeasurable.ennreal_ofReal).trans (liminf_le_of_frequently_le' (.of_forall fun n=>?_))
    --> n : ℕ  ⊢ ∫⁻ (a : X), ENNReal.ofReal (f n a) ∂volume ≤ ENNReal.ofReal M
    rw [←ofReal_integral_eq_lintegral_ofReal (H n).1 (.of_forall (p n))]
    --> ⊢ ENNReal.ofReal (∫ (x : X), f n x ∂volume) ≤ ENNReal.ofReal M
    exact ENNReal.ofReal_le_ofReal (H n).2
  refine ⟨⟨m,(hasFiniteIntegral_iff_ofReal (.of_forall q)).2 (L.trans_lt ENNReal.ofReal_lt_top)⟩,?_⟩
  --> ⊢ ∫ (x : X), g x ≤ M
  rw [integral_eq_lintegral_of_nonneg_ae (.of_forall q) m]
  --> ⊢ (∫⁻ (a : X), ENNReal.ofReal (g a) ∂volume).toReal ≤ M
  exact ENNReal.toReal_le_of_le_ofReal ((integral_nonneg (p 0)).trans (H 0).2) L
lemma two (N:∫x,ψ x^2=1) (i:Fin 16) {A B:Space} (n:A≠B) : Integrable (fun x=>(18/‖x i-A‖+14/‖x i-B‖)*ψ x^2) ∧ ∫x,(18/‖x i-A‖+14/‖x i-B‖)*ψ x^2≤(∑k,∫x,fderiv ℝ ψ x (Pi.single i (ee k))^2)+(1033+63/‖A-B‖)/8 := by
  refine fat (fun m=>reg C S N i n (e:=1/((m:ℝ)+1)) (by positivity)) (by intros;unfold rr;positivity) (by intros;positivity) ?_
  --> ⊢ ∀ᵐ (x : X), Tendsto (fun x_1 => (18 / rr (1 / (↑x_1 + 1)) A (x i) + 14 / rr (1 / (↑x_1 + 1)) B (x i)) * ψ x ^ 2) atTop (𝓝 ((18 / ‖x i - A‖ + 14 / ‖x i - B‖) * ψ x ^ 2))
  have a (A:Space) : ∀ᵐ x:X,x i≠A := Measure.ae_eval_ne (fun _:Fin 16=>(volume:Measure Space)) i A
  filter_upwards [a A,a B] with x p q
  --> x : X;  p : x i ≠ A;  q : x i ≠ B
  have t (z:ℝ) A (h:x i≠A) : Tendsto (fun m:ℕ=>z/rr (1/((m:ℝ)+1)) A (x i)) atTop (𝓝 (z/‖x i-A‖)) := by
    refine tendsto_const_nhds.div ?_ (by simpa [sub_eq_zero] using h)
    --> ⊢ Tendsto (fun m => rr (1 / (↑m + 1)) A (x i)) atTop (𝓝 ‖x i - A‖)
    have z := ((tendsto_one_div_add_atTop_nhds_zero_nat (𝕜:=ℝ)).const_add (‖x i-A‖^(2:ℕ))).sqrt
    --> z : Tendsto (fun x_1 => √(‖x i - A‖ ^ 2 + 1 / (↑x_1 + 1))) atTop (𝓝 √(‖x i - A‖ ^ 2 + 0))
    rw [add_zero,Real.sqrt_sq (norm_nonneg _)] at z
    --> z : Tendsto (fun x_1 => √(‖x i - A‖ ^ 2 + 1 / (↑x_1 + 1))) atTop (𝓝 ‖x i - A‖)
    exact z
  exact ((t _ A p).add (t _ B q)).mul_const _
def Q (ψ:X→ℝ) (i:Fin 16) (A B:Space) (x:X) := (∑k,fderiv ℝ ψ x (Pi.single i (ee k))^2)+(1033+63/‖A-B‖)/8*ψ x^2-(18/‖x i-A‖+14/‖x i-B‖)*ψ x^2
def Po (f:X→ℝ) := Integrable f ∧ 0≤∫x,f x
lemma qp (N:∫x,ψ x^2=1) (i:Fin 16) {A B:Space} (n:A≠B) : Po (Q ψ i A B) := by
  obtain ⟨j,h⟩ := two C S N i n
  --> j : Integrable (fun x => (18 / ‖x i - A‖ + 14 / ‖x i - B‖) * ψ x ^ 2) volume
  --> h : ∫ (x : X), (18 / ‖x i - A‖ + 14 / ‖x i - B‖) * ψ x ^ 2 ≤ (∑ k, ∫ (x : X), (fderiv ℝ ψ x) (Pi.single i (ee k)) ^ 2) + (1033 + 63 / ‖A - B‖) / 8
  have a := integrable_finset_sum Finset.univ fun k _=>i2 C S (Pi.single i (ee k))
  --> a : Integrable (fun a => ∑ i_1, (fderiv ℝ ψ a) (Pi.single i (ee i_1)) ^ 2) volume
  have b := i1 C S (continuous_const (y:=(1033+63/‖A-B‖)/8))
  --> b : Integrable (fun x => (1033 + 63 / ‖A - B‖) / 8 * ψ x ^ 2) volume
  refine ⟨(a.add b).sub j,le_of_le_of_eq ?_ (integral_sub (a.add b) j).symm⟩
  --> ⊢ 0 ≤ (∫ (a : X), ((fun a => ∑ i_1, (fderiv ℝ ψ a) (Pi.single i (ee i_1)) ^ 2) + fun x => (1033 + 63 / ‖A - B‖) / 8 * ψ x ^ 2) a) - ∫ (a : X), (18 / ‖a i - A‖ + 14 / ‖a i - B‖) * ψ a ^ 2
  rw [integral_add' a b,integral_const_mul,N,integral_finset_sum _ fun k _=>i2 C S _]
  --> ⊢ 0 ≤ (∑ i_1, ∫ (a : X), …) + (1033 + 63 / ‖A - B‖) / 8 * 1 - …
  linarith
end
lemma ps {n} {f:Fin n→X→ℝ} (h:∀i,Po (f i)) : Po fun x=>∑i,f i x :=
  ⟨integrable_finset_sum _ fun i _=>(h i).1,by rw [integral_finset_sum _ fun i _=>(h i).1];/-> ⊢ 0 ≤ ∑ i, ∫ (a : X), f i a -/ exact Finset.sum_nonneg fun i _=>(h i).2⟩
def Mo (R:Fin 5→Space) := molecule 16 8 (List.ofFn fun a=>((![9,4,1,1,1]:Fin 5→ℝ) a,R a))
lemma low {R} (h:Function.Injective R) {ψ} (H:(Mo R).IsState ψ) : -1033≤(Mo R).energy ψ := by
  obtain ⟨C,S,-,N⟩ := H
  --> C : ContDiff ℝ (↑⊤) ψ;  S : HasCompactSupport ψ;  N : ∫ (x : Fin 16 → Space), ψ x ^ 2 = 1
  replace C : ContDiff ℝ 1 ψ := C.of_le (by simp)
  unfold Particles.energy
  --> ⊢ -1033 ≤ ∫ (x : Fin 16 → Space), kinetic (Mo R).mass ψ x + (Mo R).potential x * ψ x ^ 2
  by_cases I : Integrable fun x=>kinetic (Mo R).mass ψ x+(Mo R).potential x*ψ x^2
  swap
  --> I : ¬Integrable (fun x => kinetic (Mo R).mass ψ x + (Mo R).potential x * ψ x ^ 2) volume
  · rw [integral_undef I];/-> ⊢ -1033 ≤ 0 -/ norm_num
  --> I : Integrable (fun x => kinetic (Mo R).mass ψ x + (Mo R).potential x * ψ x ^ 2) volume
  have P : Po fun x=>∑i,∑a:Fin 4,(if a=0 then 4/14 else 1/14)*Q ψ i (R 0) (R a.succ) x := ps fun i=>ps fun a=>by
    --> i : Fin 16;  a : Fin 4  ⊢ Po fun x => (if a = 0 then 4 / 14 else 1 / 14) * Q ψ i (R 0) (R a.succ) x
    have q := qp C S N i (h.ne (Fin.succ_ne_zero a).symm)
    --> q : Po (Q ψ i (R 0) (R a.succ))
    exact ⟨q.1.const_mul _,by rw [integral_const_mul];/-> ⊢ 0 ≤ (if a = 0 then 4 / 14 else 1 / 14) * ∫ (a_1 : X), Q ψ i (R 0) (R a.succ) a_1 -/ exact mul_nonneg (by split <;> norm_num) q.2⟩
  have b := i1 C S (continuous_const (y:=(-1033:ℝ)))
  --> b : Integrable (fun x => -1033 * ψ x ^ 2) volume
  refine le_trans ?_ (integral_mono (P.1.add b) I fun x=>?_)
  --> ⊢ -1033 ≤ ∫ (x : Fin 16 → Space), ((fun x => ∑ i, ∑ a, (if a = 0 then 4 / 14 else 1 / 14) * Q ψ i (R 0) (R a.succ) x) + fun x => -1033 * ψ x ^ 2) x
  · rw [integral_add' P.1 b,integral_const_mul,N];/-> ⊢ -1033 ≤ (∫ (a : X), ∑ i, ∑ a_1, (if a_1 = 0 then 4 / 14 else 1 / 14) * Q ψ i (R 0) (R a_1.succ) a) + -1033 * 1 -/ linarith [P.2]
  --> x : Fin 16 → Space
  --> ⊢ ((fun x => ∑ i, ∑ a, (if a = 0 then 4 / 14 else 1 / 14) * Q ψ i (R 0) (R a.succ) x) + fun x => -1033 * ψ x ^ 2) x ≤ …
  let L := List.ofFn fun a=>((![9,4,1,1,1]:Fin 5→ℝ) a,R a)
  let U := 36/‖R 0-R 1‖+9/‖R 0-R 2‖+9/‖R 0-R 3‖+9/‖R 0-R 4‖
  have u : 0≤nuclearRepulsion L-U := by
    simp [-sub_nonneg,L,U,List.ofFn_succ,nuclearRepulsion];ring_nf;/-> ⊢ 0 ≤ ‖R 1 - R 2‖⁻¹ * 4 + ‖R 1 - R 3‖⁻¹ * 4 + ‖R 1 - R 4‖⁻¹ * 4 + ‖R 2 - R 3‖⁻¹ + ‖R 2 - R 4‖⁻¹ + ‖R 3 - R 4‖⁻¹ -/ positivity
  have e i : ∑a:Fin 4,(if a=0 then 4/14 else 1/14)*Q ψ i (R 0) (R a.succ) x=(∑k,fderiv ℝ ψ x (Pi.single i (ee k))^2/(2*1))+((1033+U)/16-(L.map fun n=>n.1/‖x i-n.2‖).sum)*ψ x^2 := by
    simp [Q,L,U,List.ofFn_succ,Fin.sum_univ_four,Fin.sum_univ_three];ring
  change _≤(∑i,∑k,fderiv ℝ ψ x (Pi.single i (ee k))^2/(2*1))+(coulomb L x+nuclearRepulsion L)*ψ x^2
  --> ⊢ … ≤ ∑ i, ∑ k, (fderiv ℝ ψ x) (Pi.single i (ee k)) ^ 2 / (2 * 1) + (coulomb L x + nuclearRepulsion L) * ψ x ^ 2
  simp only [Pi.add_apply,e,coulomb,Finset.sum_add_distrib,←Finset.sum_mul,Finset.sum_sub_distrib,Finset.sum_const,Finset.card_fin,nsmul_eq_mul,Nat.cast_ofNat]
  --> ⊢ ∑ x_1, ∑ k, (fderiv ℝ ψ x) (Pi.single x_1 (ee k)) ^ 2 / (2 * 1) + (16 * ((1033 + U) / 16) - ∑ x_1, (List.map (fun n => n.1 / ‖x x_1 - n.2‖) L).sum) * ψ x ^ 2 + -1033 * ψ x ^ 2 ≤ ∑ x_1, ∑ k, (fderiv ℝ ψ x) (Pi.single x_1 (ee k)) ^ 2 / (2 * 1) + (∑ x_1, ∑ j < x_1, 1 / ‖x x_1 - x j‖ - ∑ x_1, (List.map (fun n => n.1 / ‖x x_1 - n.2‖) L).sum + nuclearRepulsion L) * ψ x ^ 2
  linarith [mul_nonneg u (sq_nonneg (ψ x)),show 0≤(∑i,∑j∈Finset.Iio i,1/‖x i-x j‖)*ψ x^2 by positivity]
lemma ex (R) : ∃ψ,(Mo R).IsState ψ := by
  let y:X := fun i=>EuclideanSpace.single 0 (i.val:ℝ)
  let b:ContDiffBump (0:Space) := ⟨‖y‖+1,‖y‖+2,by positivity,by linarith⟩
  let f (x:X) := (∏i,b (x i))*(Matrix.vandermonde fun i=>x i 0).det
  have C : ContDiff ℝ (⊤:ℕ∞) f := by
    simp only [f,Matrix.det_vandermonde]
    --> ⊢ ContDiff ℝ ↑⊤ fun x => (∏ i, ↑b (x i)) * ∏ i, ∏ j > i, ((x j).ofLp 0 - (x i).ofLp 0)
    exact (contDiff_prod fun i _=>b.contDiff.comp (by fun_prop)).mul (contDiff_prod fun i _=>contDiff_prod fun j _=>by fun_prop)
  have S : HasCompactSupport f := by
    refine HasCompactSupport.intro (isCompact_univ_pi fun _=>b.hasCompactSupport) fun x h=>?_
    --> x : X;  h : x ∉ Set.univ.pi fun x => tsupport ↑b  ⊢ f x = 0
    obtain ⟨i,h⟩ := not_forall.1 (mt Set.mem_univ_pi.2 h)
    --> i : Fin 16;  h : x i ∉ tsupport ↑b
    exact mul_eq_zero_of_left (Finset.prod_eq_zero (Finset.mem_univ i) (image_eq_zero_of_notMem_tsupport (f:=⇑b) h)) _
  have Y : f y≠0 := by
    refine mul_ne_zero (Finset.prod_ne_zero_iff.2 fun i _=>?_) (Matrix.det_vandermonde_ne_zero_iff.2 fun i j h=>by simpa [y,Fin.val_inj] using h)
    --> i : Fin 16;  x✝ : i ∈ Finset.univ  ⊢ ↑b (y i) ≠ 0
    rw [b.one_of_mem_closedBall (mem_closedBall_zero_iff.2 ((norm_le_pi_norm y i).trans (by simp [b])))];/-> ⊢ 1 ≠ 0 -/ simp
  have P : 0<∫x,f x^2 := (C.continuous.pow 2).integral_pos_of_hasCompactSupport_nonneg_nonzero (x:=y) (S.mono (by intro x;simp)) (fun x=>sq_nonneg _) (pow_ne_zero 2 Y)
  refine ⟨fun x=>f x/√(∫x,f x^2),C.div_const _,S.mono (by intro x;simp +contextual),fun i j n _ x=>?_,?_⟩
  --> i j : Fin 16;  n : i ≠ j;  x✝ : ↑i < 8 ↔ ↑j < 8;  x : Fin 16 → Space
  --> ⊢ (fun x => f x / √(∫ (x : X), f x ^ 2)) (x ∘ ⇑(Equiv.swap i j)) = -(fun x => f x / √(∫ (x : X), f x ^ 2)) x
  · have d := Matrix.det_permute (Equiv.swap i j) (Matrix.vandermonde fun i=>x i 0)
    --> d : ((Matrix.vandermonde fun i => (x i).ofLp 0).submatrix (⇑(Equiv.swap i j)) id).det = ↑↑(Equiv.Perm.sign (Equiv.swap i j)) * (Matrix.vandermonde fun i => (x i).ofLp 0).det
    rw [Equiv.Perm.sign_swap n] at d
    --> d : … = ↑↑(-1) * …
    have : f (x∘Equiv.swap i j)= -f x := (congrArg₂ (·*·) (Equiv.prod_comp (Equiv.swap i j) fun i=>b (x i)) d).trans (by simp [f])
    simp only [this,neg_div]
  --> ⊢ ∫ (x : Fin 16 → Space), (fun x => f x / √(∫ (x : X), f x ^ 2)) x ^ 2 = 1
  simp only [div_pow,integral_div,Real.sq_sqrt P.le,div_self P.ne']
lemma up : ∃R,Function.Injective R ∧ ∃ψ,(Mo R).IsState ψ ∧ (Mo R).energy ψ<0.000001 := by
  obtain ⟨R,h⟩ : ∃R:Fin 5→Space,Function.Injective R := ⟨fun i=>EuclideanSpace.single 0 (i.val:ℝ),fun i j h=>by simpa [Fin.val_inj] using congrArg (fun x:Space=>x 0) h⟩
  obtain ⟨f,C,S,A,N⟩ := ex R
  --> f : (Fin 16 → Space) → ℝ;  C : ContDiff ℝ (↑⊤) f;  S : HasCompactSupport f;  A : (Mo R).Allowed f
  --> N : ∫ (x : Fin 16 → Space), f x ^ 2 = 1
  let K := kinetic (fun _=>1) f
  let V x := (Mo R).potential x*f x^2
  have I : Integrable K := integrable_finset_sum _ fun i _=>integrable_finset_sum _ fun k _=>(i2 (C.of_le (by simp)) S _).div_const _
  obtain ⟨t,p,E⟩ : ∃t:ℝ,0<t ∧ ∫x,(t^2*K x+t*V x)<0.000001 := by
    by_cases J : Integrable V
    --> J : Integrable V volume
    · have c : Continuous fun t:ℝ=>t^2*(∫x,K x)+t*∫x,V x := by fun_prop
      obtain ⟨t,p,q⟩ := ((c.tendsto 0).eventually (gt_mem_nhds (a:=0.000001) (by norm_num))).exists_gt
      --> t : ℝ;  p : 0 < t;  q : (t ^ 2 * ∫ (x : Fin 16 → Space), K x) + t * ∫ (x : Fin 16 → Space), V x < 1e-6
      exact ⟨t,p,by rwa [integral_add (I.const_mul _) (J.const_mul _),integral_const_mul,integral_const_mul]⟩
    --> J : ¬Integrable V volume
    refine ⟨1,one_pos,?_⟩
    --> ⊢ ∫ (x : Fin 16 → Space), 1 ^ 2 * K x + 1 * V x < 1e-6
    simp only [one_pow,one_mul]
    --> ⊢ ∫ (x : Fin 16 → Space), K x + V x < 1e-6
    rw [integral_undef fun h=>J ((integrable_add_iff_integrable_right' I).1 h)];/-> ⊢ 0 < 1e-6 -/ norm_num
  obtain ⟨c,sc⟩ : ∃c:ℝ,∀g:X→ℝ,∫x,c^2*g (t•x)=∫x,g x := by
    refine ⟨√(t^Module.finrank ℝ X),fun g=>?_⟩
    --> g : X → ℝ  ⊢ ∫ (x : X), √(t ^ Module.finrank ℝ X) ^ 2 * g (t • x) = ∫ (x : X), g x
    rw [integral_const_mul,Measure.integral_comp_smul_of_nonneg volume g t (hR:=p.le),Real.sq_sqrt (by positivity),smul_eq_mul,mul_inv_cancel_left₀ (by positivity)]
  refine ⟨t⁻¹•R,fun i j e=>h (smul_right_injective Space (inv_ne_zero p.ne') e),fun x=>c*f (t•x),⟨by fun_prop,(S.comp_smul p.ne').mul_left,fun i j n u x=>?_,?_⟩,lt_of_eq_of_lt ?_ E⟩
  --> i j : Fin 16;  n : i ≠ j;  u : ↑i < 8 ↔ ↑j < 8;  x : Fin 16 → Space
  --> ⊢ (fun x => c * f (t • x)) (x ∘ ⇑(Equiv.swap i j)) = -(fun x => c * f (t • x)) x
  · exact (congrArg (c*·) (A i j n u (t•x))).trans (mul_neg _ _)
  --> ⊢ ∫ (x : Fin 16 → Space), (fun x => c * f (t • x)) x ^ 2 = 1
  · simp only [mul_pow];/-> ⊢ ∫ (x : Fin 16 → Space), c ^ 2 * f (t • x) ^ 2 = 1 -/ exact (sc fun x=>f x^2).trans N
  --> ⊢ ((Mo (t⁻¹ • R)).energy fun x => c * f (t • x)) = ∫ (x : Fin 16 → Space), t ^ 2 * K x + t * V x
  refine Eq.trans (integral_congr_ae (.of_forall fun x=>?_)) (sc _)
  --> x : Fin 16 → Space
  --> ⊢ (fun x => kinetic (Mo (t⁻¹ • R)).mass (fun x => c * f (t • x)) x + (Mo (t⁻¹ • R)).potential x * (fun x => c * f (t • x)) x ^ 2) x = c ^ 2 * (t ^ 2 * K (t • x) + t * V (t • x))
  have d v : fderiv ℝ (fun x=>c*f (t•x)) x v=c*t*fderiv ℝ f (t•x) v := by
    have : HasFDerivAt (fun x=>c*f (t•x)) _ x := ((C.differentiable (by simp) (t•x)).hasFDerivAt.comp x ((hasFDerivAt_id (𝕜:=ℝ) x).const_smul t)).const_mul c
    --> this : HasFDerivAt (fun x => c * f (t • x)) (c • fderiv ℝ f (t • x) ∘SL (t • ContinuousLinearMap.id ℝ (Fin 16 → Space))) x
    rw [this.fderiv];/-> ⊢ (c • fderiv ℝ f (t • x) ∘SL (t • ContinuousLinearMap.id ℝ (Fin 16 → Space))) v = c * t * (fderiv ℝ f (t • x)) v -/ simp [mul_assoc]
  have v : (Mo (t⁻¹•R)).potential x=t*(Mo R).potential (t•x) := by
    have a (u v:Space) : ‖t•u-t•v‖=t*‖u-v‖ := by rw [←smul_sub,norm_smul_of_nonneg p.le]
    have k (R:Fin 5→Space) : (Mo R).potential x=t*(Mo (t • R)).potential (t•x) := by
      have z (a b:ℝ) : t*(a/(t*b))=a/b := by rw [←mul_div_assoc,mul_div_mul_left _ _ p.ne']
      simp only [Mo,molecule,coulomb,List.ofFn_succ,List.ofFn_zero,nuclearRepulsion,List.map_cons,List.map_nil,List.sum_cons,List.sum_nil,Pi.smul_apply,a,mul_add,mul_sub,Finset.mul_sum,z,mul_zero]
    rw [k,smul_inv_smul₀ p.ne']
  beta_reduce
  --> ⊢ … + (Mo (t⁻¹ • R)).potential x * (c * f (t • x)) ^ 2 = …
  rw [v]
  --> ⊢ … + t * (Mo R).potential (t • x) * (c * f (t • x)) ^ 2 = …
  simp only [K,V,kinetic,d,Mo,molecule,mul_pow,mul_div_assoc,←Finset.mul_sum]
  ring
theorem main : Facts → Claim (-1033.0) ∧ ¬Claim (0.000001) := by
  intro _
  --> a✝ : Facts
  have L : ∀e∈energyAt '' {R | Function.Injective R}, -1033≤e := by
    rintro _ ⟨R,h,rfl⟩
    --> R : Fin 5 → Space;  h : R ∈ {R | Function.Injective R}  ⊢ -1033 ≤ energyAt R
    exact Real.le_sInf (by rintro _ ⟨f,H,rfl⟩;exact low h H) (by norm_num)
  refine ⟨le_trans (by norm_num) (Real.le_sInf L (by norm_num)),not_le.2 ?_⟩
  --> ⊢ quantity < 1e-6
  obtain ⟨R,h,f,H,E⟩ := up
  --> R : Fin 5 → Space;  h : Function.Injective R;  f : (Fin 16 → Space) → ℝ;  H : (Mo R).IsState f
  --> E : (Mo R).energy f < 1e-6
  refine lt_of_le_of_lt ((csInf_le ⟨_,L⟩ ⟨R,h,rfl⟩).trans ?_) E
  --> ⊢ energyAt R ≤ (Mo R).energy f
  exact csInf_le ⟨-1033,by rintro _ ⟨f,H,rfl⟩;exact low h H⟩ ⟨f,H,rfl⟩
```
